# The free energy of He₂BH⁺: bounds proved in Lean

## Problem

I want rigorous lower and upper bounds on the Helmholtz free energy of the cluster He₂BH⁺ in a cavity, −T log Tr exp(−H/T), in hartree. The temperature T is 0.32 hartree, and the trace runs over all states of exactly 9 electrons, with all their spin states. A hard wall, on which the wave function vanishes, keeps the electrons inside a box about the origin, where |x|, |y| and |z| are below 4.4, 6.9 and 5.9 bohr. Otherwise the Hamiltonian is the nonrelativistic Coulomb one, with fixed point nuclei, and the energy includes their repulsion. The Lean file below gives their positions in bohr.

## Result

The exact value is between -120.11 and -18.76. The bounds differ by 84% of the size of the lower one.

## The claim in Lean 4

```lean
import Mathlib

open MeasureTheory

abbrev Space := EuclideanSpace ℝ (Fin 3)

/-- `N` quantum particles: their masses, their potential energy, and a condition on their wave function. -/
structure Particles (N : ℕ) where
  mass : Fin N → ℝ
  potential : (Fin N → Space) → ℝ
  Allowed : ((Fin N → Space) → ℝ) → Prop

def Particles.IsState {N : ℕ} (S : Particles N) (ψ : (Fin N → Space) → ℝ) : Prop :=
  ContDiff ℝ (⊤ : ℕ∞) ψ ∧ HasCompactSupport ψ ∧ S.Allowed ψ ∧ ∫ x, ψ x ^ 2 = 1

noncomputable def kinetic {N : ℕ} (mass : Fin N → ℝ) (ψ : (Fin N → Space) → ℝ)
    (x : Fin N → Space) : ℝ :=
  ∑ i, ∑ k, fderiv ℝ ψ x (Pi.single i (EuclideanSpace.single k 1)) ^ 2 / (2 * mass i)

noncomputable def Particles.energy {N : ℕ} (S : Particles N) (ψ : (Fin N → Space) → ℝ) : ℝ :=
  ∫ x, (kinetic S.mass ψ x + S.potential x * ψ x ^ 2)

noncomputable def Particles.groundEnergy {N : ℕ} (S : Particles N) : ℝ :=
  sInf (S.energy '' {ψ | S.IsState ψ})

/-- The Pauli principle for electrons, of which the first `up` have spin up and the rest spin down. -/
def Pauli {N : ℕ} (up : ℕ) (ψ : (Fin N → Space) → ℝ) : Prop :=
  ∀ i j : Fin N, i ≠ j → (i.val < up ↔ j.val < up) → ∀ x, ψ (x ∘ Equiv.swap i j) = -ψ x

/-- The Coulomb energy of electrons at `x`, among nuclei given as (charge, position). -/
noncomputable def coulomb {N : ℕ} (nuclei : List (ℝ × Space)) (x : Fin N → Space) : ℝ :=
  ∑ i, ((∑ j ∈ Finset.Iio i, 1 / ‖x i - x j‖) - (nuclei.map fun n => n.1 / ‖x i - n.2‖).sum)

/-- The Coulomb repulsion of the nuclei, with each pair counted once. -/
noncomputable def nuclearRepulsion : List (ℝ × Space) → ℝ
  | [] => 0
  | n :: rest => (rest.map fun m => n.1 * m.1 / ‖n.2 - m.2‖).sum + nuclearRepulsion rest

/-- `N` electrons, `up` of them with spin up, among fixed nuclei. -/
noncomputable def molecule (N up : ℕ) (nuclei : List (ℝ × Space)) : Particles N where
  mass _ := 1
  potential x := coulomb nuclei x + nuclearRepulsion nuclei
  Allowed := Pauli up

/-- The same particles, with a further condition on their wave function. -/
def Particles.restrict {N : ℕ} (S : Particles N) (P : ((Fin N → Space) → ℝ) → Prop) : Particles N :=
  { S with Allowed := fun ψ => S.Allowed ψ ∧ P ψ }

/-- The same particles, with `V` added to their potential energy. -/
def Particles.perturb {N : ℕ} (S : Particles N) (V : (Fin N → Space) → ℝ) : Particles N :=
  { S with potential := fun x => S.potential x + V x }

/-- The energy levels, by the min-max principle. They are counted from 0, with multiplicity. -/
noncomputable def Particles.level {N : ℕ} (S : Particles N) (k : ℕ) : ℝ :=
  sInf {E | ∃ ψ : Fin (k + 1) → (Fin N → Space) → ℝ, ∀ c : Fin (k + 1) → ℝ, ∑ a, c a ^ 2 = 1 →
    S.IsState (∑ a, c a • ψ a) ∧ S.energy (∑ a, c a • ψ a) ≤ E}

noncomputable def mean {N : ℕ} (f ψ : (Fin N → Space) → ℝ) : ℝ :=
  ∫ x, f x * ψ x ^ 2

/-- The value of `A` in the ground state, or its least value if there are several: the lower limit of
`A ψ` as the energy of `ψ` tends to the lowest. -/
noncomputable def Particles.groundValue {N : ℕ} (S : Particles N) (A : ((Fin N → Space) → ℝ) → ℝ) : ℝ :=
  sSup {a | ∃ ε > 0, ∀ ψ, S.IsState ψ → S.energy ψ ≤ S.groundEnergy + ε → a ≤ A ψ}

/-- The same particles, kept inside `region` by a hard wall. -/
def Particles.confine {N : ℕ} (S : Particles N) (region : Set Space) : Particles N :=
  S.restrict fun ψ => ∀ x, ψ x ≠ 0 → ∀ i, x i ∈ region

/-- The trace of exp(-H / T), as a supremum over finite orthonormal families of states. -/
noncomputable def Particles.partitionFunction {N : ℕ} (S : Particles N) (T : ℝ) : ℝ :=
  sSup {Z | ∃ (n : ℕ) (ψ : Fin n → (Fin N → Space) → ℝ), (∀ a, S.IsState (ψ a)) ∧
    (∀ a b, a ≠ b → ∫ x, ψ a x * ψ b x = 0) ∧ Z = ∑ a, Real.exp (-S.energy (ψ a) / T)}

noncomputable def nuclei : List (ℝ × Space) :=
  [(5, !₂[0.412, -1.495, 0]), (1, !₂[-1.817, -2.013, 0]), (2, !₂[-0.061, 2.372, 2.634]),
   (2, !₂[-0.061, 2.372, -2.634])]

def region : Set Space :=
  {r | |r 0| < 4.4 ∧ |r 1| < 6.9 ∧ |r 2| < 5.9}

noncomputable def quantity : ℝ :=
  -0.32 * Real.log (∑ up ∈ Finset.range 10,
    ((molecule 9 up nuclei).confine region).partitionFunction 0.32)

def Claim (bound : ℝ) : Prop :=
  bound ≤ quantity
```

## Numerical facts

These assertions were checked in ball arithmetic. The proof assumes them, as the proposition `Facts` about exact real numbers, with their definitions in the namespace `Numerics`. A body of `...` stands for an array in the certificate.

```python
def nZ(a: Nat) -> Real:
    return real(5) if a == 0 else real(1) if a == 1 else real(2) if a == 2 else real(2)
def nX(a: Nat, k: Nat) -> Real:
    return (real(0.412) if k == 0 else real(-1.495) if k == 1 else real(0)) if a == 0 else (real(-1.817) if k == 0 else real(-2.013) if k == 1 else real(0)) if a == 1 else (real(-0.061) if k == 0 else real(2.372) if k == 1 else real(2.634)) if a == 2 else (real(-0.061) if k == 0 else real(2.372) if k == 1 else real(-2.634))
assert abs(sum(nZ(a)*nZ(b)/sqrt(sum((nX(a,k)-nX(b,k))**2 for k in range(3))) for a in range(4) for b in range(a))-7.937) <= 0.001
assert log(10*(exp((105.341-7.937)/0.32)*real(2045)**9)) <= 120.11/0.32
```

## Proof

Comments that start with `-->` or `/->` are Lean's own output: what is new in the first goal and its hypotheses before the next tactic, apart from very long entries. In them, … is a subterm that hasn't changed since that goal or hypothesis was last shown.

```lean
-- Left out here: 1304 repetitive declarations (Config, unit, unitOf, …, admits_confined).
section
open QM QM.Modes Finset
abbrev MM := Fin 3 →  ℕ
theorem ppi {D : ℕ} {μ : Fin D →  Measure Space} [∀ k, SigmaFinite (μ k)] {e : Fin D →  MM →  Space →  ℝ}
    (he : ∀ k, Parseval (μ k) (e k)) :
    Parseval (Measure.pi μ) fun (m : Fin D →  MM) x => ∏ k, e k (m k) (x k) := by
  induction D with
  | zero =>
    --> μ : Fin 0 → Measure Space;  e : Fin 0 → MM → Space → ℝ;  he : ∀ (k : Fin 0), Parseval (μ k) (e k)
    rw [Measure.pi_of_empty]
    --> ⊢ Parseval (Measure.dirac fun a => isEmptyElim a) fun m x => ∏ k, e k (m k) (x k)
    exact ⟨fun _ => memLp_const 1, fun f _ => by simp⟩
  | succ D ih =>
    --> ih : ∀ {μ : Fin D → Measure Space} [∀ (k : Fin D), SigmaFinite (μ k)] {e : Fin D → MM → Space → ℝ}, (∀ (k : Fin D), Parseval (μ k) (e k)) → Parseval (Measure.pi μ) fun m x => ∏ k, e k (m k) (x k)
    --> μ : Fin (D + 1) → Measure Space;  e : Fin (D + 1) → MM → Space → ℝ
    --> he : ∀ (k : Fin (D + 1)), Parseval (μ k) (e k)
    simp only [Fin.prod_univ_succAbove _ 0]
    --> ⊢ Parseval (Measure.pi μ) fun m x => e 0 (m 0) (x 0) * ∏ i, e (Fin.succAbove 0 i) (m (Fin.succAbove 0 i)) (x (Fin.succAbove 0 i))
    exact parseval_comp (parseval_prod (he 0) (ih fun k => he _))
      (measurePreserving_piFinSuccAbove μ 0) (Fin.insertNthEquiv (fun _ => MM) 0).symm

theorem epi {D : ℕ} {μ : Fin (D + 1) →  Measure Space} [∀ k, SigmaFinite (μ k)]
    {e : Fin (D + 1) →  MM →  Space →  ℝ} (he : ∀ k, Parseval (μ k) (e k)) {f q : (Fin (D + 1) →  Space) →  ℝ}
    (hf : MemLp f 2 (Measure.pi μ)) (hq : Integrable q (Measure.pi μ)) {ε : MM →  ℝ} (hε : ∀ m, 0 ≤  ε m)
    (k : Fin (D + 1)) (line : ∀ x s, ∑ m ∈ s, ε m * (∫ t, e k m t * f (Function.update x k t) ∂μ k) ^ 2 ≤ 
      ∫ t, q (Function.update x k t) ∂μ k) (s : Finset (Fin (D + 1) →  MM)) :
    ∑ m ∈ s, ε (m k) * (∫ x, (∏ l, e l (m l) (x l)) * f x ∂Measure.pi μ) ^ 2 ≤ 
      ∫ x, q x ∂Measure.pi μ := by
  have hT := (measurePreserving_piFinSuccAbove μ k).symm
  --> hT : MeasurePreserving (⇑(MeasurableEquiv.piFinSuccAbove (fun i => Space) k).symm) ((μ k).prod (Measure.pi fun j => μ (k.succAbove j))) (Measure.pi μ)
  have := energy_prod (he k) (ppi fun l => he (k.succAbove l)) (hf.comp_measurePreserving hT)
    (hT.integrable_comp_of_integrable hq) hε
    (fun y s => by simpa [Fin.insertNthEquiv] using line (k.insertNth 0 y) s)
    (s.map (Fin.insertNthEquiv (fun _ => MM) k).symm.toEmbedding)
  simpa [← hT.integral_comp', Fin.prod_univ_succAbove _ k, Fin.removeNth] using this


noncomputable def bx : Fin 3 →  ℝ := ![4.4,6.9,5.9]
lemma bxp (k) : -bx k < bx k := by fin_cases k <;> norm_num [bx]
abbrev BX := cuboid (fun k => -bx k) bx
noncomputable def md (m:MM) (x:Space) := ∏ k, cosineMode (-bx k) (bx k) (m k) (x k)
noncomputable def ev (m:MM) := ∑ k, (m k*Real.pi/(bx k- -bx k))^2
lemma ev0 (m) : 0≤ ev m := by unfold ev; /-> ⊢ 0 ≤ ∑ k, (↑(m k) * Real.pi / (bx k - -bx k)) ^ 2 -/ positivity
lemma pmd : Parseval (volume.restrict BX) md := by
  have hT : MeasurePreserving (MeasurableEquiv.toLp 2 (Fin 3 →  ℝ))
      (Measure.pi fun k => volume.restrict (Set.Ico (-bx k) (bx k))) (volume.restrict BX) := by
    rw [← Measure.restrict_pi_pi, MeasurableEquiv.coe_toLp]
    --> ⊢ MeasurePreserving (WithLp.toLp 2) ((Measure.pi fun k => volume).restrict (Set.univ.pi fun i => Set.Ico (-bx i) (bx i))) (volume.restrict BX)
    simpa [Set.pi, volume_pi,BX,cuboid] using (PiLp.volume_preserving_toLp (Fin 3)).restrict_preimage_emb
      (MeasurableEquiv.toLp 2 _).measurableEmbedding BX
  exact parseval_comp (parseval_pi fun k => parseval_cosineMode (bxp k)) hT.symm (Equiv.refl _)
noncomputable abbrev mu : Measure (Config 9) := Measure.pi fun _ => volume.restrict BX
lemma mue : mu=volume.restrict (Set.univ.pi fun _ => BX) := (Measure.restrict_pi_pi _ _).symm
def Ins (f:Config 9→ ℝ) := ∀ x, f x≠0 →  ∀ i, x i∈region
lemma ins {f} (h:Ins f) (g:Config 9→ ℝ) : ∫ x,f x*g x ∂mu=∫ x,f x*g x := by
  rw [mue]
  --> ⊢ ∫ (x : Config 9) in Set.univ.pi fun x => BX, f x * g x ∂volume = ∫ (x : Config 9), f x * g x
  refine setIntegral_eq_integral_of_forall_compl_eq_zero fun x hx => ?_
  --> x : Config 9;  hx : x ∉ Set.univ.pi fun x => BX  ⊢ f x * g x = 0
  by_contra n
  --> n : ¬f x * g x = 0  ⊢ False
  refine hx fun i _ k => ?_
  --> i : Fin 9;  x✝ : i ∈ Set.univ;  k : Fin 3  ⊢ (x i).ofLp k ∈ Set.Ico ((fun k => -bx k) k) (bx k)
  obtain ⟨a,b,c⟩ := h x (left_ne_zero_of_mul n) i
  --> a : |(x i).ofLp 0| < 4.4;  b : |(x i).ofLp 1| < 6.9;  c : |(x i).ofLp 2| < 5.9
  have : |x i k|<bx k := by fin_cases k <;> assumption
  exact ⟨(abs_lt.1 this).1.le,(abs_lt.1 this).2⟩
noncomputable def co (f:Config 9→ ℝ) (m:Fin 9→ MM) := ∫ x,(∏ i,md (m i) (x i))*f x ∂mu
lemma ml {f:Config 9→ ℝ} (h:Test f) : MemLp f 2 mu := mue ▸ h.memLp.restrict _
lemma expa {f} (h:Test f) (w:Ins f) : Expanded (fun m:Fin 9→ MM => ∑ i,ev (m i)) (co f) (∫ x,f x^2) (∑ i,∫ x,gradSqOf i f x) := by
  constructor
  --> ⊢ HasSum (fun m => co f m ^ 2) (∫ (x : Config 9), f x ^ 2)
  · have e := ins w f
    --> e : ∫ (x : Config 9), f x * f x ∂mu = ∫ (x : Config 9), f x * f x
    simp only [←sq] at e
    --> e : ∫ (x : Config 9), f x ^ 2 ∂mu = ∫ (x : Config 9), f x ^ 2
    rw [←e]
    --> ⊢ HasSum (fun m => co f m ^ 2) (∫ (x : Config 9), f x ^ 2 ∂mu)
    exact (ppi fun _ => pmd).hasSum f (ml h)
  --> ⊢ ∀ (s : Finset (Fin 9 → MM)), ∑ m ∈ s, (∑ i, ev (m i)) * co f m ^ 2 ≤ ∑ i, ∫ (x : Config 9), gradSqOf i f x
  intro s
  --> s : Finset (Fin 9 → MM)
  simp only [sum_mul]
  --> ⊢ ∑ x ∈ s, ∑ i, ev (x i) * co f x ^ 2 ≤ ∑ i, ∫ (x : Config 9), gradSqOf i f x
  rw [sum_comm]
  --> ⊢ ∑ y, ∑ x ∈ s, ev (x y) * co f x ^ 2 ≤ ∑ i, ∫ (x : Config 9), gradSqOf i f x
  refine sum_le_sum fun i _ => ?_
  --> i : Fin 9;  x✝ : i ∈ univ  ⊢ ∑ x ∈ s, ev (x i) * co f x ^ 2 ≤ ∫ (x : Config 9), gradSqOf i f x
  have I := (h.gradSqOf i).integrable
  --> I : Integrable (gradSqOf i f) volume
  have J : Integrable (gradSqOf i f) mu := mue ▸ I.restrict
  refine (epi (D:=8) (fun _ => pmd) (ml h) J ev0 i (fun x s => ?_) s).trans ?_
  --> x : Fin (8 + 1) → Space;  s : Finset MM
  --> ⊢ ∑ m ∈ s, ev m * (∫ (t : Space) in BX, md m t * f (Function.update x i t) ∂volume) ^ 2 ≤ ∫ (t : Space) in BX, gradSqOf i f (Function.update x i t) ∂volume
  · have t : Test fun y => f (Function.update x i y) := by simpa using (Slice.one i).test h x
    refine ((expands_cosine_box bxp t).energy s).trans (le_of_eq ?_)
    --> ⊢ ∫ (x_1 : Space) in cuboid (fun k => -bx k) bx, gradSq (fun y => f (Function.update x i y)) x_1 = …
    congr 1; ext y
    --> y : Space  ⊢ gradSq (fun y => f (Function.update x i y)) y = gradSqOf i f (Function.update x i y)
    refine sum_congr rfl fun k _ => ?_
    --> k : Fin 3;  x✝ : k ∈ univ
    --> ⊢ pd (unit k) (fun y => f (Function.update x i y)) y ^ 2 = pd (unitOf i k) f (Function.update x i y) ^ 2
    have := ((h.differentiable _).hasFDerivAt.comp y (hasFDerivAt_update (𝕜:=ℝ) x (i:=i) y)).fderiv
    --> this : fderiv ℝ (f ∘ Function.update x i) y = fderiv ℝ f (Function.update x i y) ∘SL ContinuousLinearMap.pi (Pi.single i (ContinuousLinearMap.id ℝ Space))
    unfold pd
    --> ⊢ (fderiv ℝ … y) (unit k) ^ 2 = (fderiv ℝ f (Function.update x i y)) (unitOf i k) ^ 2
    erw [this]
    --> ⊢ (fderiv ℝ f (Function.update x i y) ∘SL ContinuousLinearMap.pi (Pi.single i (ContinuousLinearMap.id ℝ Space))) (unit k) ^ 2 = …
    simp only [ContinuousLinearMap.comp_apply]
    --> ⊢ … ((ContinuousLinearMap.pi (Pi.single i (ContinuousLinearMap.id ℝ Space))) (unit k)) ^ 2 = (fderiv ℝ f (Function.update x i y)) (unitOf i k) ^ 2
    congr 2; funext j
    --> j : Fin 9
    --> ⊢ (ContinuousLinearMap.pi (Pi.single i (ContinuousLinearMap.id ℝ Space))) (unit k) j = unitOf i k j
    by_cases e:j=i <;> simp [unitOf,e]
  --> ⊢ (∫ (x : Fin (8 + 1) → Space), gradSqOf i f x ∂Measure.pi fun x => volume.restrict BX) ≤ ∫ (x : Config 9), gradSqOf i f x
  · change ∫ x,_ ∂mu ≤  _
    --> ⊢ ∫ (x : Config 9), gradSqOf i f x ∂mu ≤ ∫ (x : Config 9), gradSqOf i f x
    rw [mue]
    --> ⊢ ∫ (x : Config 9) in Set.univ.pi fun x => BX, gradSqOf i f x ∂volume ≤ ∫ (x : Config 9), gradSqOf i f x
    exact setIntegral_le_integral I (.of_forall fun x => by unfold gradSqOf; /-> x : Config 9  ⊢ 0 x ≤ ∑ k, pd (unitOf i k) f x ^ 2 -/ positivity)
lemma jens {κ} {e c:κ→ ℝ} {Q:ℝ} (h:Expanded e c 1 Q) (s:Finset κ) :
    Real.exp (-Q/13.44)*((1+Q/13.44)*(∑ m∈s,c m^2)-Q/13.44) ≤  ∑ m∈s,Real.exp (-e m/13.44)*c m^2 := by
  have := h.energy s
  --> this : ∑ m ∈ s, e m * c m ^ 2 ≤ Q
  calc _ ≤  Real.exp (-Q/13.44)*((1+Q/13.44)*(∑ m∈s,c m^2)-(∑ m∈s,e m*c m^2)/13.44) := by gcongr
    _ ≤  _ := by
      rw [mul_sum,sum_div,←sum_sub_distrib,mul_sum]
      --> ⊢ ∑ i ∈ s, Real.exp (-Q / 13.44) * ((1 + Q / 13.44) * c i ^ 2 - e i * c i ^ 2 / 13.44) ≤ …
      refine sum_le_sum fun m _ => ?_
      --> m : κ;  x✝ : m ∈ s
      --> ⊢ Real.exp (-Q / 13.44) * ((1 + Q / 13.44) * c m ^ 2 - e m * c m ^ 2 / 13.44) ≤ Real.exp (-e m / 13.44) * c m ^ 2
      rw [show -e m/13.44= -Q/13.44+(Q-e m)/13.44 by ring,Real.exp_add]
      --> ⊢ … ≤ Real.exp (-Q / 13.44) * Real.exp ((Q - e m) / 13.44) * c m ^ 2
      have := mul_le_mul_of_nonneg_left (Real.add_one_le_exp ((Q-e m)/13.44)) (show 0≤ Real.exp (-Q/13.44)*c m^2 by positivity)
      --> this : Real.exp (-Q / 13.44) * c m ^ 2 * ((Q - e m) / 13.44 + 1) ≤ Real.exp (-Q / 13.44) * c m ^ 2 * Real.exp ((Q - e m) / 13.44)
      linear_combination this
lemma spr {κ} {D} (f:Fin D→ κ→ ℝ) (z:Fin D→ ℝ) (h:∀ i s,∑ m∈s,Real.exp (-f i m/13.44)≤ z i) (s:Finset (Fin D→ κ)) : ∑ m∈s,Real.exp (-(∑ i,f i (m i))/13.44)≤ ∏ i,z i := by
  classical
  simp only [←sum_neg_distrib,sum_div,Real.exp_sum]
  --> ⊢ ∑ x ∈ s, ∏ x_1, Real.exp (-f x_1 (x x_1) / 13.44) ≤ ∏ i, z i
  refine le_trans ?_ (prod_le_prod (fun _ _ => by positivity) fun i _ => h i (s.image (· i)))
  --> ⊢ … ≤ ∏ i, ∑ m ∈ image (fun x => x i) s, Real.exp (-f i m / 13.44)
  rw [prod_univ_sum]
  --> ⊢ … ≤ ∑ x ∈ Fintype.piFinset fun i => image (fun x => x i) s, ∏ i, Real.exp (-f i (x i) / 13.44)
  exact sum_le_sum_of_subset_of_nonneg (fun m hm => Fintype.mem_piFinset.2 fun i => mem_image_of_mem _ hm) fun _ _ _ => by positivity
lemma gs {a:ℝ} (h:0<a) (s:Finset ℕ) : ∑ n∈s,Real.exp (-a*(n:ℝ)^2)≤ 1+√(Real.pi/a)/2 := by
  obtain ⟨n,hn⟩ := s.exists_nat_subset_range
  --> n : ℕ;  hn : s ⊆ range n
  refine (sum_le_sum_of_subset_of_nonneg (hn.trans (range_mono n.le_succ)) fun _ _ _ => by positivity).trans ?_
  --> ⊢ ∑ i ∈ range n.succ, Real.exp (-a * ↑i ^ 2) ≤ 1 + √(Real.pi / a) / 2
  have A : AntitoneOn (fun x:ℝ => Real.exp (-a*x^2)) (Set.Icc 0 (0+n)) := fun x hx y _ l => by
    --> x : ℝ;  hx : x ∈ Set.Icc 0 (0 + ↑n);  y : ℝ;  x✝ : y ∈ Set.Icc 0 (0 + ↑n);  l : x ≤ y
    --> ⊢ (fun x => Real.exp (-a * x ^ 2)) y ≤ (fun x => Real.exp (-a * x ^ 2)) x
    have := hx.1
    --> this : 0 ≤ x
    simp only [neg_mul]; /-> ⊢ Real.exp (-(a * y ^ 2)) ≤ Real.exp (-(a * x ^ 2)) -/ gcongr
  have B := A.sum_le_integral
  --> B : ∑ i ∈ range n, Real.exp (-a * (0 + ↑(i + 1)) ^ 2) ≤ ∫ (x : ℝ) in 0..0 + ↑n, Real.exp (-a * x ^ 2)
  rw [intervalIntegral.integral_of_le (by positivity)] at B
  --> B : … ≤ ∫ (x : ℝ) in Set.Ioc 0 (0 + ↑n), Real.exp (-a * x ^ 2) ∂volume
  have C := B.trans (setIntegral_mono_set (t:=Set.Ioi 0) (integrable_exp_neg_mul_sq h).integrableOn (.of_forall fun _ => by positivity) Set.Ioc_subset_Ioi_self.eventuallyLE)
  --> C : ∑ i ∈ range n, Real.exp (-a * (0 + ↑(i + 1)) ^ 2) ≤ ∫ (x : ℝ) in Set.Ioi 0, Real.exp (-a * x ^ 2) ∂volume
  rw [integral_gaussian_Ioi] at C
  --> C : ∑ i ∈ range n, Real.exp (-a * (0 + ↑(i + 1)) ^ 2) ≤ √(Real.pi / a) / 2
  rw [sum_range_succ',add_comm]
  --> ⊢ Real.exp (-a * ↑0 ^ 2) + ∑ k ∈ range n, Real.exp (-a * ↑(k + 1) ^ 2) ≤ 1 + √(Real.pi / a) / 2
  simpa using C
lemma z1 (s:Finset MM) : ∑ m∈s,Real.exp (-ev m/13.44)≤ 2045 := by
  refine (spr (fun k (n:ℕ) => (n*Real.pi/(bx k- -bx k))^2) (fun k => 1+4.14*bx k/2) (fun k s => ?_) s).trans (by simp [Fin.prod_univ_three,bx]; /-> ⊢ (1 + 4.14 * 4.4 / 2) * (1 + 4.14 * 6.9 / 2) * (1 + 4.14 * 5.9 / 2) ≤ 2045 -/ norm_num)
  --> k : Fin 3;  s : Finset ℕ
  --> ⊢ ∑ m ∈ s, Real.exp (-(↑m * Real.pi / (bx k - -bx k)) ^ 2 / 13.44) ≤ 1 + 4.14 * bx k / 2
  have b : 0<bx k := by linarith [bxp k]
  refine le_trans (le_of_eq (sum_congr rfl fun n _ => ?_)) ((gs (a:=(Real.pi/(2*bx k))^2/13.44) (by positivity) s).trans ?_)
  --> n : ℕ;  x✝ : n ∈ s
  --> ⊢ Real.exp (-(↑n * Real.pi / (bx k - -bx k)) ^ 2 / 13.44) = Real.exp (-((Real.pi / (2 * bx k)) ^ 2 / 13.44) * ↑n ^ 2)
  · congr 1; /-> ⊢ -(↑n * Real.pi / (bx k - -bx k)) ^ 2 / 13.44 = -((Real.pi / (2 * bx k)) ^ 2 / 13.44) * ↑n ^ 2 -/ ring
  --> ⊢ 1 + √(Real.pi / ((Real.pi / (2 * bx k)) ^ 2 / 13.44)) / 2 ≤ 1 + 4.14 * bx k / 2
  gcongr
  --> ⊢ √(Real.pi / ((Real.pi / (2 * bx k)) ^ 2 / 13.44)) ≤ 4.14 * bx k
  rw [Real.sqrt_le_left (by positivity)]
  --> ⊢ Real.pi / ((Real.pi / (2 * bx k)) ^ 2 / 13.44) ≤ (4.14 * bx k) ^ 2
  field_simp
  --> ⊢ 2 ^ 2 * 13.44 ≤ Real.pi * 4.14 ^ 2
  linarith [Real.pi_gt_d2]
lemma trc {n} (f:Fin n→ Config 9→ ℝ) (t:∀ a,Test (f a)) (w:∀ a,Ins (f a)) (u:∀ a,∫ x,f a x^2=1) (o:∀ a b,a≠b→ ∫ x,f a x*f b x=0) : ∑ a,Real.exp (-(∑ i,∫ x,gradSqOf i (f a) x)/13.44)≤ 2045^9 := by
  let Q a := ∑ i,∫ x,gradSqOf i (f a) x
  have E a := expa (t a) (w a)
  --> E : ∀ (a : Fin n), Expanded (fun m => ∑ i, ev (m i)) (co (f a)) (∫ (x : Config 9), f a x ^ 2) (∑ i, ∫ (x : Config 9), gradSqOf i (f a) x)
  simp only [u] at E
  --> E : ∀ (a : Fin n), Expanded (fun m => ∑ i, ev (m i)) (co (f a)) 1 (∑ i, ∫ (x : Config 9), gradSqOf i (f a) x)
  have B m : ∑ a,co (f a) m^2≤ 1 := by
    have := bessel_of_gram_le univ (fun a _ => ml (t a)) (fun c => le_of_eq (sum_congr rfl fun a _ => by
      --> c : Fin n → ℝ;  a : Fin n;  x✝ : a ∈ univ
      --> ⊢ ∑ j, (c a * ∫ (x : Config 9), f a x * f j x ∂mu) * c j = c a ^ 2
      simp only [ins (w a)]
      --> ⊢ ∑ x, (c a * ∫ (x_1 : Config 9), f a x_1 * f x x_1) * c x = c a ^ 2
      rw [Fintype.sum_eq_single a fun b h => by simp [o a b h.symm]]
      --> ⊢ (c a * ∫ (x : Config 9), f a x * f a x) * c a = c a ^ 2
      simp [←sq,u])) ((ppi fun _ => pmd).memLp m)
    --> this : ∑ i, (∫ (x : Config 9), f i x * ∏ k, md (m k) (x k) ∂mu) ^ 2 ≤ ∫ (x : Config 9), (∏ k, md (m k) (x k)) ^ 2 ∂mu
    have N m : ∫ x in BX,md m x^2=1 := by
      simp only [md,←prod_pow]
      --> ⊢ ∫ (x : Space) in BX, ∏ x_1, cosineMode (-bx x_1) (bx x_1) (m x_1) (x.ofLp x_1) ^ 2 = 1
      rw [integral_cuboid_prod fun k x => cosineMode (-bx k) (bx k) (m k) x^2]
      --> ⊢ ∏ k, ∫ (t : ℝ) in Set.Ico (-bx k) (bx k), cosineMode (-bx k) (bx k) (m k) t ^ 2 = 1
      simp only [sq,integral_cosineMode_mul (bxp _)]; /-> ⊢ (∏ x, if True then 1 else 0) = 1 -/ simp
    simp only [←prod_pow] at this
    --> this : … ≤ ∫ (x : Config 9), ∏ x_1, md (m x_1) (x x_1) ^ 2 ∂mu
    rw [integral_fintype_prod_eq_prod (fun i x => md (m i) x^2)] at this
    --> this : … ≤ ∏ i, ∫ (x : Space) in BX, md (m i) x ^ 2 ∂volume
    simpa only [N,prod_const_one,co,mul_comm] using this
  have L := tendsto_finset_sum univ fun a _ => (((Filter.Tendsto.const_mul (1+Q a/13.44) (E a).norm).sub_const (Q a/13.44)).const_mul (Real.exp (-Q a/13.44)))
  --> L : Filter.Tendsto (fun b => ∑ c, Real.exp (-Q c / 13.44) * ((1 + Q c / 13.44) * ∑ b ∈ b, (fun m => co (f c) m ^ 2) b - Q c / 13.44)) (SummationFilter.unconditional (Fin 9 → MM)).filter (nhds (∑ c, Real.exp (-Q c / 13.44) * ((1 + Q c / 13.44) * 1 - Q c / 13.44)))
  simp only [mul_one,add_sub_cancel_right] at L
  --> L : Filter.Tendsto (fun b => ∑ x, Real.exp (-Q x / 13.44) * ((1 + Q x / 13.44) * ∑ x_1 ∈ b, co (f x) x_1 ^ 2 - Q x / 13.44)) … (nhds (∑ x, Real.exp (-Q x / 13.44)))
  refine le_of_tendsto' L fun s => (sum_le_sum fun a _ => jens (E a) s).trans ?_
  --> s : Finset (Fin 9 → MM)
  --> ⊢ ∑ i, ∑ m ∈ s, Real.exp ((-∑ i, ev (m i)) / 13.44) * co (f i) m ^ 2 ≤ 2045 ^ 9
  rw [sum_comm]
  --> ⊢ ∑ y ∈ s, ∑ x, Real.exp ((-∑ i, ev (y i)) / 13.44) * co (f x) y ^ 2 ≤ 2045 ^ 9
  refine le_trans (sum_le_sum fun m _ => ?_) ((spr (fun _ => ev) _ (fun _ => z1) s).trans (by simp))
  --> m : Fin 9 → MM;  x✝ : m ∈ s
  --> ⊢ ∑ x, Real.exp ((-∑ i, ev (m i)) / 13.44) * co (f x) m ^ 2 ≤ Real.exp ((-∑ i, ev (m i)) / 13.44)
  rw [←mul_sum]
  --> ⊢ Real.exp ((-∑ i, ev (m i)) / 13.44) * ∑ i, co (f i) m ^ 2 ≤ Real.exp ((-∑ i, ev (m i)) / 13.44)
  exact mul_le_of_le_one_right (by positivity) (B m)
end

-- Module B
section
open QM Finset
noncomputable def nc : Fin 4→ Space := ![!₂[0.412,-1.495,0],!₂[-1.817,-2.013,0],!₂[-0.061,2.372,2.634],!₂[-0.061,2.372,-2.634]]
noncomputable def vv (y:Space) := 5*(1/‖y-nc 0‖)+1/‖y-nc 1‖+2*(1/‖y-nc 2‖)+2*(1/‖y-nc 3‖)
lemma vve (y:Space) : (nuclei.map fun n => n.1/‖y-n.2‖).sum=vv y := by simp [nuclei,vv,nc]; /-> ⊢ 5 / ‖y - !₂[0.412, -1.495, 0]‖ + (‖y - !₂[-1.817, -2.013, 0]‖⁻¹ + (2 / ‖y - !₂[-61e-3, 2.372, 2.634]‖ + 2 / ‖y - !₂[-61e-3, 2.372, -2.634]‖)) = 5 * ‖y - !₂[0.412, -1.495, 0]‖⁻¹ + ‖y - !₂[-1.817, -2.013, 0]‖⁻¹ + 2 * ‖y - !₂[-61e-3, 2.372, 2.634]‖⁻¹ + 2 * ‖y - !₂[-61e-3, 2.372, -2.634]‖⁻¹ -/ ring
lemma nr (x:Space) : ‖x‖=√(x 0^2+x 1^2+x 2^2) := by simp [EuclideanSpace.norm_eq,Fin.sum_univ_three]
noncomputable def ks := Real.pi/2/8.864557
lemma ksb : ks^2≤ 0.03141 := by unfold ks; /-> ⊢ (Real.pi / 2 / 8.864557) ^ 2 ≤ 3141e-5 -/ exact le_trans (b:=(3.1416/2/8.864557:ℝ)^2) (by gcongr; exact Real.pi_lt_d4.le) (by norm_num)
noncomputable def th (y:Space) := ks*(2.229*y 1-0.518*y 0+3.545771)
lemma sn (t:ℝ) : Real.sin t^2≤ 0.77*|t| := …  -- left out, as it's proved elsewhere
lemma sn2 (y c:Space) : 1/‖y-c‖*Real.sin (th y-th c)^2≤ 0.313 := by
  have : |th y-th c|≤ 0.406*‖y-c‖ := by
    apply abs_le_of_sq_le_sq _ (by positivity)
    --> ⊢ (th y - th c) ^ 2 ≤ (0.406 * ‖y - c‖) ^ 2
    rw [mul_pow,nr,Real.sq_sqrt (by positivity)]
    --> ⊢ (th y - th c) ^ 2 ≤ 0.406 ^ 2 * ((y - c).ofLp 0 ^ 2 + (y - c).ofLp 1 ^ 2 + (y - c).ofLp 2 ^ 2)
    simp only [th,PiLp.sub_apply]
    --> ⊢ (ks * (2.229 * y.ofLp 1 - 0.518 * y.ofLp 0 + 3.545771) - ks * (2.229 * c.ofLp 1 - 0.518 * c.ofLp 0 + 3.545771)) ^ 2 ≤ 0.406 ^ 2 * ((y.ofLp 0 - c.ofLp 0) ^ 2 + (y.ofLp 1 - c.ofLp 1) ^ 2 + (y.ofLp 2 - c.ofLp 2) ^ 2)
    linarith [mul_le_mul_of_nonneg_right ksb (sq_nonneg (2.229*(y 1-c 1)-0.518*(y 0-c 0))),sq_nonneg (0.518*(y 1-c 1)+2.229*(y 0-c 0)),sq_nonneg (y 0-c 0),sq_nonneg (y 1-c 1),sq_nonneg (y 2-c 2)]
  rw [one_div_mul_eq_div]
  --> ⊢ Real.sin (th y - th c) ^ 2 / ‖y - c‖ ≤ 0.313
  apply div_le_of_le_mul₀ (by positivity) (by norm_num)
  --> ⊢ Real.sin (th y - th c) ^ 2 ≤ 0.313 * ‖y - c‖
  linarith [sn (th y-th c),norm_nonneg (y-c)]
noncomputable def ch (a:Fin 4) (y:Space) := if a.val<2 then Real.cos (th y) else Real.sin (th y)
lemma che (a y) : ch a y^2=1-Real.sin (th y-th (nc a))^2 := by
  have : th (nc a)=if a.val<2 then 0 else Real.pi/2 := by fin_cases a <;> norm_num [th,nc,ks] <;> ring
  rw [this,←Real.cos_sq',ch]
  --> ⊢ (if ↑a < 2 then Real.cos (th y) else Real.sin (th y)) ^ 2 = Real.cos (th y - if ↑a < 2 then 0 else Real.pi / 2) ^ 2
  split_ifs <;> simp [Real.cos_sub_pi_div_two]
lemma chs (a) : ContDiff ℝ (⊤:ℕ∞) (ch a) := by unfold ch th; /-> ⊢ ContDiff ℝ ↑⊤ fun y => if ↑a < 2 then Real.cos (ks * (2.229 * y.ofLp 1 - 0.518 * y.ofLp 0 + 3.545771)) else Real.sin (ks * (2.229 * y.ofLp 1 - 0.518 * y.ofLp 0 + 3.545771)) -/ split_ifs <;> fun_prop
lemma cht (a) : Tempered (ch a) := by unfold ch th; /-> ⊢ Tempered fun y => if ↑a < 2 then Real.cos (ks * (2.229 * y.ofLp 1 - 0.518 * y.ofLp 0 + 3.545771)) else Real.sin (ks * (2.229 * y.ofLp 1 - 0.518 * y.ofLp 0 + 3.545771)) -/ split_ifs <;> fun_prop
noncomputable def zz (a:Fin 4) : ℝ := if a.val<2 then 6.3 else 4.2
lemma zp (a) : 0<zz a := by unfold zz; split_ifs <;> norm_num
noncomputable def hy (a) (y:Space) := hydrogenState (zz a) (0,0,0) (y-nc a)
lemma hyt (a) : Trial (hy a) := by
  have := trial_hydrogenState (n:=1) (q:=(0,0,0)) (zp a) (by simp [hydrogenShells])
  --> this : Trial (hydrogenState (zz a) (0, 0, 0))
  unfold hy; generalize hydrogenState (zz a) (0,0,0)=f at *; /-> f : Space → ℝ;  this : Trial f  ⊢ Trial fun y => f (y - nc a) -/ fun_prop
lemma hyn (a) : ∫ y,hy a y^2=1 := by
  have m : (0,0,0)∈hydrogenShells 1 := by simp [hydrogenShells]
  refine (integral_sub_right_eq_self (fun y => hydrogenState (zz a) (0,0,0) y^2) _).trans ?_
  --> ⊢ ∫ (x : Space), hydrogenState (zz a) (0, 0, 0) x ^ 2 ∂volume = 1
  simpa [sq] using hydrogenState_orthonormal (zp a) m m
noncomputable def ww : Fin 4→ ℝ := ![14.88375*5/6,14.88375/6,3.85875/2,3.85875/2]
lemma oneb (u) (t:Test u) : -8.331*∫ y,u y^2≤ form₁ (fun y => -1.05*vv y) u u+∑ a,ww a*(∫ y,hy a y*ch a y*u y)^2 := by
  have T a := t.smooth_mul (chs a)
  --> T : ∀ (a : Fin 4), Test fun x => ch a x * u x
  have H a : zz a*(∫ y,1/‖y-nc a‖*u y^2)≤ zz a*0.313*(∫ y,u y^2)+(∫ y,gradSq (fun y => ch a y*u y) y)/2+4.96125*(∫ y,(ch a y*u y)^2)+(zz a^2/2-4.96125)*(∫ y,hy a y*ch a y*u y)^2 := by
    have c := cht a
    --> c : Tempered (ch a)
    have A := hydrogen_shells (zp a) (nc a) 1 (T a)
    --> A : (bohrLevel (zz a) 1 * ∫ (x : Space), (ch a x * u x) ^ 2) - ∑ q ∈ hydrogenShells 1, (bohrLevel (zz a) 1 - bohrLevel (zz a) (q.2.2 + q.1)) * (∫ (x : Space), hydrogenState (zz a) q (x - nc a) * (ch a x * u x)) ^ 2 ≤ form₁ (fun x => -zz a / ‖x - nc a‖) (fun x => ch a x * u x) fun x => ch a x * u x
    rw [sum_hydrogenShells,form₁_self (by fun_prop) (T a).trial] at A
    --> A : … - ∑ l ∈ range 1, ∑ k ∈ range (2 * l + 1), ∑ j ∈ range (1 - l), (bohrLevel (zz a) 1 - bohrLevel (zz a) ((l, ↑k - ↑l, j).2.2 + (l, ↑k - ↑l, j).1)) * (∫ (x : Space), hydrogenState (zz a) (l, ↑k - ↑l, j) (x - nc a) * (ch a x * u x)) ^ 2 ≤ (∫ (x : Space), gradSq (fun x => ch a x * u x) x) / 2 + ∫ (x : Space), -zz a / ‖x - nc a‖ * (ch a x * u x) ^ 2
    simp only [div_eq_mul_one_div (-zz a),mul_assoc,integral_const_mul] at A
    --> A : … - ∑ x ∈ range 1, ∑ x_1 ∈ range (2 * x + 1), ∑ x_2 ∈ range (1 - x), (bohrLevel (zz a) 1 - bohrLevel (zz a) (x_2 + x)) * (∫ (x_3 : Space), hydrogenState (zz a) (x, ↑x_1 - ↑x, x_2) (x_3 - nc a) * (ch a x_3 * u x_3)) ^ 2 ≤ … + -zz a * ∫ (a_1 : Space), 1 / ‖a_1 - nc a‖ * (ch a a_1 * u a_1) ^ 2
    have B := cauchy_schwarz (hyt a).memLp (T a).memLp
    --> B : (∫ (x : Space), hy a x * (ch a x * u x)) ^ 2 ≤ (∫ (x : Space), hy a x ^ 2) * ∫ (x : Space), (ch a x * u x) ^ 2
    rw [hyn] at B
    --> B : (∫ (x : Space), hy a x * (ch a x * u x)) ^ 2 ≤ 1 * ∫ (x : Space), (ch a x * u x) ^ 2
    have C : ∫ y,1/‖y-nc a‖*u y^2≤ ∫ y,1/‖y-nc a‖*(ch a y*u y)^2+0.313*u y^2 := integral_mono (by fun_prop) (by fun_prop) fun y => by
      --> y : Space  ⊢ 1 / ‖y - nc a‖ * u y ^ 2 ≤ 1 / ‖y - nc a‖ * (ch a y * u y) ^ 2 + 0.313 * u y ^ 2
      simp only [mul_pow,che]
      --> ⊢ 1 / ‖y - nc a‖ * u y ^ 2 ≤ 1 / ‖y - nc a‖ * ((1 - Real.sin (th y - th (nc a)) ^ 2) * u y ^ 2) + 0.313 * u y ^ 2
      linarith [mul_le_mul_of_nonneg_right (sn2 y (nc a)) (sq_nonneg (u y))]
    rw [integral_add (by fun_prop) (by fun_prop),integral_const_mul] at C
    --> C : … ≤ (∫ (a_1 : Space), 1 / ‖a_1 - nc a‖ * (ch a a_1 * u a_1) ^ 2) + 0.313 * ∫ (a : Space), u a ^ 2
    simp only [hy,mul_assoc] at B ⊢
    --> B : (∫ (x : Space), hydrogenState (zz a) (0, 0, 0) (x - nc a) * (ch a x * u x)) ^ 2 ≤ …
    --> ⊢ … ≤ (zz a * (0.313 * ∫ (y : Space), u y ^ 2) + … + …) + (zz a ^ 2 / 2 - 4.96125) * (∫ (y : Space), hydrogenState (zz a) (0, 0, 0) (y - nc a) * (ch a y * u y)) ^ 2
    have z : zz a=6.3∨zz a=4.2 := by unfold zz; /-> ⊢ (if ↑a < 2 then 6.3 else 4.2) = 6.3 ∨ (if ↑a < 2 then 6.3 else 4.2) = 4.2 -/ split_ifs <;> simp
    rcases z with z|z <;> norm_num [z,bohrLevel] at A B C ⊢ <;> linarith
  have a := (T 0).gradSq.integrable
  --> a : Integrable (gradSq fun x => ch 0 x * u x) volume
  have b := (T 2).gradSq.integrable
  --> b : Integrable (gradSq fun x => ch 2 x * u x) volume
  have e0 : ch 0=fun y => Real.cos (th y) := rfl
  have e2 : ch 2=fun y => Real.sin (th y) := rfl
  have K : ∫ y,gradSq (fun y => ch 0 y*u y) y+gradSq (fun y => ch 2 y*u y) y≤ ∫ y,gradSq u y+0.1665*u y^2 := integral_mono (a.add b) (by fun_prop) fun y => by
    --> y : Space
    --> ⊢ gradSq (fun y => ch 0 y * u y) y + gradSq (fun y => ch 2 y * u y) y ≤ gradSq u y + 0.1665 * u y ^ 2
    have d : DifferentiableAt ℝ th y := by unfold th; /-> ⊢ DifferentiableAt ℝ (fun y => ks * (2.229 * y.ofLp 1 - 0.518 * y.ofLp 0 + 3.545771)) y -/ fun_prop
    have P v : pd v (fun y => ch 0 y*u y) y^2+pd v (fun y => ch 2 y*u y) y^2=pd v u y^2+pd v th y^2*u y^2 := by
      rw [e0,e2,pd_mul d.cos t.differentiableAt,pd_mul d.sin t.differentiableAt,pd_comp (Real.hasDerivAt_cos _) d,pd_comp (Real.hasDerivAt_sin _) d]
      --> ⊢ (-Real.sin (th y) * pd v th y * u y + Real.cos (th y) * pd v u y) ^ 2 + (Real.cos (th y) * pd v th y * u y + Real.sin (th y) * pd v u y) ^ 2 = …
      linear_combination (pd v u y^2+pd v th y^2*u y^2)*Real.sin_sq_add_cos_sq (th y)
    simp only [gradSq,←sum_add_distrib,P]
    --> ⊢ ∑ x, (pd (unit x) u y ^ 2 + pd (unit x) th y ^ 2 * u y ^ 2) ≤ ∑ k, pd (unit k) u y ^ 2 + 0.1665 * u y ^ 2
    unfold th
    --> ⊢ ∑ x, (pd (unit x) u y ^ 2 + pd (unit x) (fun y => ks * (2.229 * y.ofLp 1 - 0.518 * y.ofLp 0 + 3.545771)) y ^ 2 * u y ^ 2) ≤ …
    simp (disch:=fun_prop) only [pd_const_mul,pd_add,pd_sub,pd_const,pd_coord]
    --> ⊢ ∑ x, (pd (unit x) u y ^ 2 + (ks * (((2.229 * if 1 = x then 1 else 0) - 0.518 * if 0 = x then 1 else 0) + 0)) ^ 2 * u y ^ 2) ≤ …
    simp [Fin.sum_univ_three]
    --> ⊢ pd (unit 0) u y ^ 2 + (ks * 0.518) ^ 2 * u y ^ 2 + (pd (unit 1) u y ^ 2 + (ks * 2.229) ^ 2 * u y ^ 2) + pd (unit 2) u y ^ 2 ≤ pd (unit 0) u y ^ 2 + pd (unit 1) u y ^ 2 + pd (unit 2) u y ^ 2 + 0.1665 * u y ^ 2
    linarith [mul_le_mul_of_nonneg_right ksb (sq_nonneg (u y)),sq_nonneg (u y)]
  rw [integral_add a b,integral_add (by fun_prop) (by fun_prop),integral_const_mul] at K
  --> K : (∫ (a : Space), gradSq (fun x => ch 0 x * u x) a) + ∫ (a : Space), gradSq (fun x => ch 2 x * u x) a ≤ (∫ (a : Space), gradSq u a) + 0.1665 * ∫ (a : Space), u a ^ 2
  have N : (∫ y,(ch 0 y*u y)^2)+(∫ y,(ch 2 y*u y)^2)=∫ y,u y^2 := by
    rw [←integral_add ((T 0).pow 2).integrable ((T 2).pow 2).integrable]
    --> ⊢ ∫ (a : Space), (ch 0 a * u a) ^ 2 + (ch 2 a * u a) ^ 2 = ∫ (y : Space), u y ^ 2
    simp [e0,e2,mul_pow,←add_mul]
  unfold vv
  --> ⊢ -8.331 * ∫ (y : Space), u y ^ 2 ≤ form₁ (fun y => -1.05 * (5 * (1 / ‖y - nc 0‖) + 1 / ‖y - nc 1‖ + 2 * (1 / ‖y - nc 2‖) + 2 * (1 / ‖y - nc 3‖))) u u + …
  rw [form₁_self (by fun_prop) t.trial,Fin.sum_univ_four]
  --> ⊢ -8.331 * ∫ (y : Space), u y ^ 2 ≤ ((∫ (x : Space), gradSq u x) / 2 + ∫ (x : Space), -1.05 * (5 * (1 / ‖x - nc 0‖) + 1 / ‖x - nc 1‖ + 2 * (1 / ‖x - nc 2‖) + 2 * (1 / ‖x - nc 3‖)) * u x ^ 2) + (ww 0 * (∫ (y : Space), hy 0 y * ch 0 y * u y) ^ 2 + ww 1 * (∫ (y : Space), hy 1 y * ch 1 y * u y) ^ 2 + ww 2 * (∫ (y : Space), hy 2 y * ch 2 y * u y) ^ 2 + ww 3 * (∫ (y : Space), hy 3 y * ch 3 y * u y) ^ 2)
  simp (disch:=fun_prop) only [mul_assoc,add_mul,integral_const_mul,integral_add] at H ⊢
  --> H : ∀ (a : Fin 4), … ≤ (zz a * (0.313 * ∫ (y : Space), u y ^ 2) + … + …) + (zz a ^ 2 / 2 - 4.96125) * (∫ (y : Space), hy a y * (ch a y * u y)) ^ 2
  --> ⊢ (long)
  have h0:=H 0; have h1:=H 1; have h2:=H 2; have h3:=H 3
  --> h0 : zz 0 * ∫ (y : Space), 1 / ‖y - nc 0‖ * u y ^ 2 ≤ (zz 0 * (0.313 * ∫ (y : Space), u y ^ 2) + (∫ (y : Space), gradSq (fun y => ch 0 y * u y) y) / 2 + 4.96125 * ∫ (y : Space), (ch 0 y * u y) ^ 2) + (zz 0 ^ 2 / 2 - 4.96125) * (∫ (y : Space), hy 0 y * (ch 0 y * u y)) ^ 2
  --> h1 : zz 1 * ∫ (y : Space), 1 / ‖y - nc 1‖ * u y ^ 2 ≤ (zz 1 * (0.313 * ∫ (y : Space), u y ^ 2) + (∫ (y : Space), gradSq (fun y => ch 1 y * u y) y) / 2 + 4.96125 * ∫ (y : Space), (ch 1 y * u y) ^ 2) + (zz 1 ^ 2 / 2 - 4.96125) * (∫ (y : Space), hy 1 y * (ch 1 y * u y)) ^ 2
  --> h2 : zz 2 * ∫ (y : Space), 1 / ‖y - nc 2‖ * u y ^ 2 ≤ (zz 2 * (0.313 * ∫ (y : Space), u y ^ 2) + (∫ (y : Space), gradSq (fun y => ch 2 y * u y) y) / 2 + 4.96125 * ∫ (y : Space), (ch 2 y * u y) ^ 2) + (zz 2 ^ 2 / 2 - 4.96125) * (∫ (y : Space), hy 2 y * (ch 2 y * u y)) ^ 2
  --> h3 : zz 3 * ∫ (y : Space), 1 / ‖y - nc 3‖ * u y ^ 2 ≤ (zz 3 * (0.313 * ∫ (y : Space), u y ^ 2) + (∫ (y : Space), gradSq (fun y => ch 3 y * u y) y) / 2 + 4.96125 * ∫ (y : Space), (ch 3 y * u y) ^ 2) + (zz 3 ^ 2 / 2 - 4.96125) * (∫ (y : Space), hy 3 y * (ch 3 y * u y)) ^ 2
  --> ⊢ (long)
  simp [zz,ww,show ch 1=ch 0 from rfl,show ch 3=ch 2 from rfl] at h0 h1 h2 h3 ⊢
  --> h0 : 6.3 * ∫ (y : Space), ‖y - nc 0‖⁻¹ * u y ^ 2 ≤ (6.3 * (0.313 * ∫ (y : Space), u y ^ 2) + … + …) + (6.3 ^ 2 / 2 - 4.96125) * …
  --> h1 : 6.3 * ∫ (y : Space), ‖y - nc 1‖⁻¹ * u y ^ 2 ≤ (6.3 * (0.313 * ∫ (y : Space), u y ^ 2) + (∫ (y : Space), gradSq (fun y => ch 0 y * u y) y) / 2 + 4.96125 * ∫ (y : Space), (ch 0 y * u y) ^ 2) + (6.3 ^ 2 / 2 - 4.96125) * (∫ (y : Space), hy 1 y * (ch 0 y * u y)) ^ 2
  --> h2 : 4.2 * ∫ (y : Space), ‖y - nc 2‖⁻¹ * u y ^ 2 ≤ (4.2 * (0.313 * ∫ (y : Space), u y ^ 2) + … + …) + (4.2 ^ 2 / 2 - 4.96125) * …
  --> h3 : 4.2 * ∫ (y : Space), ‖y - nc 3‖⁻¹ * u y ^ 2 ≤ (4.2 * (0.313 * ∫ (y : Space), u y ^ 2) + (∫ (y : Space), gradSq (fun y => ch 2 y * u y) y) / 2 + 4.96125 * ∫ (y : Space), (ch 2 y * u y) ^ 2) + (4.2 ^ 2 / 2 - 4.96125) * (∫ (y : Space), hy 3 y * (ch 2 y * u y)) ^ 2
  --> ⊢ (long)
  linarith
lemma many {up f} (hu:up≤ 9) (h:((molecule 9 up nuclei).confine region).IsState f) : (∑ i,∫ x,gradSqOf i f x)/42-105.34+nuclearRepulsion nuclei≤ (molecule 9 up nuclei).energy f := by
  have t : Test f := ⟨h.1,h.2.1⟩
  have N a : ∫ y,(hy a y*ch a y)^2≤ 1 := by
    have := hyt a; have := cht a
    --> this✝ : Trial (hy a);  this : Tempered (ch a)
    rw [←hyn a]
    --> ⊢ ∫ (y : Space), (hy a y * ch a y) ^ 2 ≤ ∫ (y : Space), hy a y ^ 2
    refine integral_mono (by fun_prop) (by fun_prop) fun y => ?_
    --> y : Space  ⊢ (hy a y * ch a y) ^ 2 ≤ hy a y ^ 2
    simp only [mul_pow,che]
    --> ⊢ hy a y ^ 2 * (1 - Real.sin (th y - th (nc a)) ^ 2) ≤ hy a y ^ 2
    exact mul_le_of_le_one_right (sq_nonneg _) (sub_le_self _ (sq_nonneg _))
  have F s := filling_squares (t:=univ) (w:=ww) (f:=fun a y => hy a y*ch a y) s hu h.2.2.1.1 t (by unfold vv; fun_prop) (fun a _ => by have := hyt a; have := cht a; fun_prop) (fun a _ => by fin_cases a <;> norm_num [ww]) oneb
  --> F : ∀ (s : ℕ), (↑(spinCount 9 up s) * -8.331 - ∑ a, ww a * ∫ (y : Space), (hy a y * ch a y) ^ 2) * ∫ (x : Config 9), f x ^ 2 ≤ ∑ i with spin up i = s, ((∫ (x : Config 9), gradSqOf i f x) / 2 + ∫ (x : Config 9), -1.05 * vv (x i) * f x ^ 2)
  have G := add_spins (F 0) (F 1)
  --> G : ((↑(spinCount 9 up 0) * -8.331 - ∑ a, ww a * ∫ (y : Space), (hy a y * ch a y) ^ 2) * ∫ (x : Config 9), f x ^ 2) + (↑(spinCount 9 up 1) * -8.331 - ∑ a, ww a * ∫ (y : Space), (hy a y * ch a y) ^ 2) * ∫ (x : Config 9), f x ^ 2 ≤ ∑ i, ((∫ (x : Config 9), gradSqOf i f x) / 2 + ∫ (x : Config 9), -1.05 * vv (x i) * f x ^ 2)
  have I i : Integrable fun x:Config 9 => vv (x i)*f x^2 := by unfold vv; /-> ⊢ Integrable (fun x => (5 * (1 / ‖x i - nc 0‖) + 1 / ‖x i - nc 1‖ + 2 * (1 / ‖x i - nc 2‖) + 2 * (1 / ‖x i - nc 3‖)) * f x ^ 2) volume -/ fun_prop
  have W := (regular_molecule 9 up nuclei).weight
  --> W : Weight (molecule 9 up nuclei).potential
  have P : ∫ x,(nuclearRepulsion nuclei+36/20.2)*f x^2-∑ i,vv (x i)*f x^2≤ ∫ x,(molecule 9 up nuclei).potential x*f x^2 := by
    refine integral_mono_ae (by unfold vv; fun_prop) (by fun_prop) ?_
    --> ⊢ (fun x => …) ≤ᵐ[volume] fun x => …
    filter_upwards [ae_distinct] with x d
    --> x : Fin 9 → Space;  d : ∀ (i j : Fin 9), i ≠ j → x i ≠ x j
    --> ⊢ (nuclearRepulsion nuclei + 36 / 20.2) * f x ^ 2 - ∑ i, vv (x i) * f x ^ 2 ≤ (molecule 9 up nuclei).potential x * f x ^ 2
    by_cases z:f x=0
    --> z : f x = 0
    · simp [z]
    --> z : ¬f x = 0
    rw [←sum_mul,←sub_mul]
    --> ⊢ (nuclearRepulsion nuclei + 36 / 20.2 - ∑ i, vv (x i)) * f x ^ 2 ≤ (molecule 9 up nuclei).potential x * f x ^ 2
    gcongr
    --> ⊢ nuclearRepulsion nuclei + 36 / 20.2 - ∑ i, vv (x i) ≤ (molecule 9 up nuclei).potential x
    have : ∑ i:Fin 9,∑ j∈Iio i,(1/20.2:ℝ)≤ ∑ i,∑ j∈Iio i,1/‖x i-x j‖ := by
      refine sum_le_sum fun i _ => sum_le_sum fun j l => one_div_le_one_div_of_le (norm_sub_pos_iff.2 (d i j (mem_Iio.1 l).ne')) ?_
      --> i : Fin 9;  x✝ : i ∈ univ;  j : Fin 9;  l : j ∈ Iio i  ⊢ ‖x i - x j‖ ≤ 20.2
      obtain ⟨a,b,c⟩ := h.2.2.1.2 x z i
      --> a : |(x i).ofLp 0| < 4.4;  b : |(x i).ofLp 1| < 6.9;  c : |(x i).ofLp 2| < 5.9
      obtain ⟨p,q,r⟩ := h.2.2.1.2 x z j
      --> p : |(x j).ofLp 0| < 4.4;  q : |(x j).ofLp 1| < 6.9;  r : |(x j).ofLp 2| < 5.9
      have S {a b c:ℝ} (h:|a|<c) (k:|b|<c) : (a-b)^2≤ (2*c)^2 := by rw [abs_lt] at h k; /-> h : -c < a ∧ a < c;  k : -c < b ∧ b < c -/ apply sq_le_sq' <;> linarith
      rw [nr,Real.sqrt_le_left (by norm_num)]
      --> ⊢ (x i - x j).ofLp 0 ^ 2 + (x i - x j).ofLp 1 ^ 2 + (x i - x j).ofLp 2 ^ 2 ≤ 20.2 ^ 2
      simp only [PiLp.sub_apply]
      --> ⊢ ((x i).ofLp 0 - (x j).ofLp 0) ^ 2 + ((x i).ofLp 1 - (x j).ofLp 1) ^ 2 + ((x i).ofLp 2 - (x j).ofLp 2) ^ 2 ≤ 20.2 ^ 2
      linarith [S a p,S b q,S c r]
    conv_lhs at this => norm_num [Fin.sum_univ_succ]
    --> this : 180 / 101 ≤ ∑ i, ∑ j < i, 1 / ‖x i - x j‖
    simp only [molecule,coulomb,vve,sum_sub_distrib]
    --> ⊢ … ≤ ∑ x_1, ∑ j < x_1, 1 / ‖x x_1 - x j‖ - ∑ i, vv (x i) + nuclearRepulsion nuclei
    linarith
  rw [integral_sub (by fun_prop) (integrable_finsetSum _ fun i _ => I i),integral_finsetSum _ fun i _ => I i] at P
  --> P : (∫ (a : Config 9), … * f a ^ 2) - ∑ i, ∫ (a : Config 9), vv (a i) * f a ^ 2 ≤ …
  rw [energy_eq W t.trial]
  --> ⊢ … ≤ ∑ i, (∫ (x : Config 9), gradSqOf i f x) / (2 * (molecule 9 up nuclei).mass i) + ∫ (x : Fin 9 → Space), (molecule 9 up nuclei).potential x * f x ^ 2
  simp only [mul_assoc,integral_const_mul,h.2.2.2,sum_add_distrib,←sum_div,←mul_sum,show ∀ i,(molecule 9 up nuclei).mass i=1 from fun _ => rfl] at G P ⊢
  --> G : … * 1 + … * 1 ≤ (∑ i, ∫ (x : Config 9), gradSqOf i f x) / 2 + -1.05 * ∑ i, ∫ (a : Config 9), vv (a i) * f a ^ 2
  --> P : (nuclearRepulsion nuclei + 36 / 20.2) * 1 - ∑ i, ∫ (a : Config 9), vv (a i) * f a ^ 2 ≤ ∫ (x : Fin 9 → Space), (molecule 9 up nuclei).potential x * f x ^ 2
  --> ⊢ … ≤ (∑ i, ∫ (x : Config 9), gradSqOf i f x) / (2 * 1) + …
  simp [spinCount,hu,Fin.sum_univ_four,ww] at G
  linarith [N 0,N 1,N 2,N 3]
end

-- Module C
section
open QM Finset
lemma radl (c:Space) (f:ℝ→ℝ) : ∫ y,f ‖y-c‖=∫ r in Set.Ioi 0,4*Real.pi*r^2*f r := by
  rw [integral_sub_right_eq_self (fun y:Space => f ‖y‖),integral_fun_norm_addHaar]
  --> ⊢ Module.finrank ℝ Space • volume.real (Metric.ball 0 1) • ∫ (y : ℝ) in Set.Ioi 0, y ^ (Module.finrank ℝ Space - 1) • f y = …
  simp only [mul_assoc,integral_const_mul]
  --> ⊢ … = 4 * (Real.pi * ∫ (a : ℝ) in Set.Ioi 0, a ^ 2 * f a)
  simp [Measure.real,EuclideanSpace.volume_ball_fin_three]
  --> ⊢ 3 * ((ENNReal.ofReal (Real.pi * 4 / 3)).toReal * ∫ (y : ℝ) in Set.Ioi 0, y ^ 2 * f y) = …
  rw [ENNReal.toReal_ofReal (by positivity)]; /-> ⊢ 3 * (Real.pi * 4 / 3 * ∫ (y : ℝ) in Set.Ioi 0, y ^ 2 * f y) = … -/ ring
noncomputable def am (R:ℝ) := √(63/(Real.pi*R^9))
noncomputable def pr (R r:ℝ) := am R*max (R-r) 0^3
noncomputable def ob (R:ℝ) (c y:Space) := pr R ‖y-c‖
lemma mom {R:ℝ} (h:0<R) (n:ℕ) (a b:ℝ) : ∫ r in Set.Ioi 0,(a*r+b*r^2)*max (R-r) 0^(n+1)=(a*R+b*R^2)*(R^(n+2)/(n+2))-(a+2*b*R)*(R^(n+3)/(n+3))+b*(R^(n+4)/(n+4)) := by
  rw [setIntegral_eq_of_subset_of_forall_diff_eq_zero (s:=Set.Ioc 0 R) measurableSet_Ioi Set.Ioc_subset_Ioi_self (fun x hx => by
    --> x : ℝ;  hx : x ∈ Set.Ioi 0 \ Set.Ioc 0 R  ⊢ (a * x + b * x ^ 2) * max (R - x) 0 ^ (n + 1) = 0
    have : R-x≤0 := by grind
    simp [max_eq_right this])]
  --> ⊢ ∫ (x : ℝ) in Set.Ioc 0 R, (a * x + b * x ^ 2) * max (R - x) 0 ^ (n + 1) ∂volume = …
  let g (s:ℝ) := (a*R+b*R^2)*s^(n+1)-(a+2*b*R)*s^(n+2)+b*s^(n+3)
  rw [setIntegral_congr_fun (g:=fun r => g (R-r)) measurableSet_Ioc (fun x hx => by simp only [g,max_eq_left (sub_nonneg.2 hx.2)]; ring),←intervalIntegral.integral_of_le h.le,intervalIntegral.integral_comp_sub_left]
  --> ⊢ ∫ (x : ℝ) in R - R..R - 0, g x = …
  simp (disch:=exact Continuous.intervalIntegrable (by fun_prop) _ _) only [g,intervalIntegral.integral_add,intervalIntegral.integral_sub,intervalIntegral.integral_const_mul,integral_pow]
  --> ⊢ (a * R + b * R ^ 2) * (((R - 0) ^ (n + 1 + 1) - (R - R) ^ (n + 1 + 1)) / (↑(n + 1) + 1)) - (a + 2 * b * R) * (((R - 0) ^ (n + 2 + 1) - (R - R) ^ (n + 2 + 1)) / (↑(n + 2) + 1)) + b * (((R - 0) ^ (n + 3 + 1) - (R - R) ^ (n + 3 + 1)) / (↑(n + 3) + 1)) = …
  simp; /-> ⊢ (a * R + b * R ^ 2) * (R ^ (n + 1 + 1) / (↑n + 1 + 1)) - (a + 2 * b * R) * (R ^ (n + 2 + 1) / (↑n + 2 + 1)) + b * (R ^ (n + 3 + 1) / (↑n + 3 + 1)) = … -/ ring
lemma obs {R c y} (h:ob R c y≠0) : ‖y-c‖<R := by
  contrapose! h; /-> h : R ≤ ‖y - c‖  ⊢ ob R c y = 0 -/ simp [ob,pr,h]
lemma obt (R c) : Trial (ob R c) := by
  let b : ContDiffBump c := ⟨|R|+1,|R|+2,by positivity,by linarith⟩
  have e : ob R c=fun y => b y*ob R c y := by
    ext y
    --> y : Space  ⊢ ob R c y = ↑b y * ob R c y
    by_cases z:ob R c y=0
    --> z : ob R c y = 0
    · simp [z]
    --> z : ¬ob R c y = 0
    rw [b.one_of_mem_closedBall (mem_closedBall_iff_norm.2 (by dsimp [b]; linarith [obs z,le_abs_self R])),one_mul]
  have t : Test (b:Space→ℝ) := ⟨b.contDiff,b.hasCompactSupport⟩
  rw [e]; generalize (b:Space→ℝ)=g at t; unfold ob pr; /-> g : Space → ℝ;  t : Test g  ⊢ Trial fun y => g y * (am R * max (R - ‖y - c‖) 0 ^ 3) -/ fun_prop
section
variable {R:ℝ} (h:0<R) (c:Space)
include h
lemma am2 : am R^2=63/(Real.pi*R^9) := Real.sq_sqrt (by positivity)
lemma m2 : ∫ r in Set.Ioi 0,4*Real.pi*r^2*pr R r^2=1 := by
  convert mom h 5 0 (4*Real.pi*am R^2) using 1
  · congr 1; ext r; unfold pr; ring
  · rw [am2 h]; field_simp; ring
lemma m1 : ∫ r in Set.Ioi 0,4*Real.pi*r^2*pr R r^2/r=4.5/R := by
  convert mom h 5 (4*Real.pi*am R^2) 0 using 1
  · congr 1; ext r; unfold pr; by_cases z:r=0
    · simp [z]
    field_simp; ring
  · rw [am2 h]; field_simp; ring
lemma obn : ∫ y,ob R c y^2=1 := (radl c fun r => pr R r^2).trans (m2 h)
lemma nw (x) : ∫ y,1/‖y-x‖*ob R c y^2=∫ r in Set.Ioi 0,4*Real.pi*r^2*pr R r^2/max r ‖x-c‖ := by
  have := obt R c
  --> this : Trial (ob R c)
  simp only [one_div_mul_eq_div]
  --> ⊢ ∫ (y : Space), ob R c y ^ 2 / ‖y - x‖ = …
  exact newton_shells (ρ:=fun r => pr R r^2) (by unfold pr; fun_prop) c x (by change Integrable (fun y => ob R c y^2/‖y-x‖) volume; fun_prop)
lemma nw0 : ∫ y,1/‖y-c‖*ob R c y^2=4.5/R := by
  rw [nw h,←m1 h]
  --> ⊢ ∫ (r : ℝ) in Set.Ioi 0, 4 * Real.pi * r ^ 2 * pr R r ^ 2 / max r ‖c - c‖ = ∫ (r : ℝ) in Set.Ioi 0, 4 * Real.pi * r ^ 2 * pr R r ^ 2 / r
  exact setIntegral_congr_fun measurableSet_Ioi fun r (p:0<r) => by simp [p.le]
lemma nw1 (x) (l:R≤‖x-c‖) : ∫ y,1/‖y-x‖*ob R c y^2=1/‖x-c‖ := by
  rw [nw h,←m2 h,←integral_div]
  --> ⊢ ∫ (r : ℝ) in Set.Ioi 0, 4 * Real.pi * r ^ 2 * pr R r ^ 2 / max r ‖x - c‖ = ∫ (a : ℝ) in Set.Ioi 0, 4 * Real.pi * a ^ 2 * pr R a ^ 2 / ‖x - c‖
  congr 1; ext r
  --> r : ℝ
  --> ⊢ 4 * Real.pi * r ^ 2 * pr R r ^ 2 / max r ‖x - c‖ = 4 * Real.pi * r ^ 2 * pr R r ^ 2 / ‖x - c‖
  rcases le_total r R with p|p
  --> p : r ≤ R
  · rw [max_eq_right (p.trans l)]
  --> p : R ≤ r
  · simp [pr,p]
lemma nw2 (x) : ∫ y,1/‖y-x‖*ob R c y^2≤4.5/R := by
  rw [nw h,←m1 h]
  --> ⊢ ∫ (r : ℝ) in Set.Ioi 0, 4 * Real.pi * r ^ 2 * pr R r ^ 2 / max r ‖x - c‖ ≤ ∫ (r : ℝ) in Set.Ioi 0, 4 * Real.pi * r ^ 2 * pr R r ^ 2 / r
  refine integral_mono_of_nonneg (.of_forall fun r => by positivity) (.of_integral_ne_zero (by rw [m1 h]; positivity)) ?_
  --> ⊢ (fun r => …) ≤ᵐ[volume.restrict (Set.Ioi 0)] fun r => …
  filter_upwards [ae_restrict_mem measurableSet_Ioi] with r (p:0<r)
  --> r : ℝ;  p : 0 < r
  --> ⊢ 4 * Real.pi * r ^ 2 * pr R r ^ 2 / max r ‖x - c‖ ≤ 4 * Real.pi * r ^ 2 * pr R r ^ 2 / r
  gcongr; /-> ⊢ r ≤ max r ‖x - c‖ -/ simp
lemma obk : ∫ y,gradSq (ob R c) y=21.6/R^2 := …  -- left out, as it's proved elsewhere
end
noncomputable def gg (p q:Space→ℝ) := ∫ y,∫ z,p y*q z/‖y-z‖
lemma gge (p q:Space→ℝ) : gg (p*p) (q*q)=∫ y,(∫ z,1/‖z-y‖*q z^2)*p y^2 := by
  unfold gg; congr 1; ext y; rw [←integral_mul_const]; congr 1; ext z; rw [norm_sub_rev]; simp only [Pi.mul_apply]; /-> y z : Space  ⊢ p y * p y * (q z * q z) / ‖z - y‖ = 1 / ‖z - y‖ * q z ^ 2 * p y ^ 2 -/ ring
lemma gg0 {R} (h:0<R) (c) : gg (ob R c*ob R c) (ob R c*ob R c)≤4.5/R := by
  have := obt R c
  rw [gge]
  refine (integral_mono_of_nonneg (g:=fun y => 4.5/R*ob R c y^2) (.of_forall fun y => by positivity) (by fun_prop) (.of_forall fun y => mul_le_mul_of_nonneg_right (nw2 h c y) (sq_nonneg _))).trans ?_
  rw [integral_const_mul,obn h,mul_one]
lemma tri (c d y:Space) : ‖d-c‖≤‖y-d‖+‖y-c‖ := by simpa only [dist_eq_norm] using dist_triangle_left d c y
lemma gg1 {R S c d} (h:0<R) (k:0<S) (l:R+S≤‖d-c‖) : gg (ob R c*ob R c) (ob S d*ob S d)=1/‖d-c‖ := by
  rw [gge,←nw1 h c d (by linarith)]
  --> ⊢ ∫ (y : Space), (∫ (z : Space), 1 / ‖z - y‖ * ob S d z ^ 2) * ob R c y ^ 2 = ∫ (y : Space), 1 / ‖y - d‖ * ob R c y ^ 2
  congr 1; ext y
  --> y : Space  ⊢ (∫ (z : Space), 1 / ‖z - y‖ * ob S d z ^ 2) * ob R c y ^ 2 = 1 / ‖y - d‖ * ob R c y ^ 2
  by_cases z:ob R c y=0
  --> z : ob R c y = 0
  · simp [z]
  --> z : ¬ob R c y = 0
  rw [nw1 k d y (by linarith [obs z,tri c d y])]
end

-- Module D
def D.Facts : Prop :=
  ((|((∑ «a» ∈ Finset.range (4 : ℕ), (∑ «b» ∈ Finset.range «a», (((Numerics.«nZ» «a») * (Numerics.«nZ» «b»)) / (Real.sqrt (∑ «k» ∈ Finset.range (3 : ℕ), (((Numerics.«nX» «a» «k») - (Numerics.«nX» «b» «k»)) ^ (2 : ℕ))))))) - (7.937 : ℝ))|) ≤ (0.001 : ℝ)) ∧
  ((Real.log ((10 : ℝ) * ((Real.exp (((105.341 : ℝ) - (7.937 : ℝ)) / (0.32 : ℝ))) * (((2045 : ℝ)) ^ (9 : ℕ))))) ≤ ((120.11 : ℝ) / (0.32 : ℝ))) ∧
  True
section

end

-- Module Main
theorem Facts.D (h : _root_.Facts) : D.Facts :=
  ⟨h.1, h.2.1, trivial⟩
section
open QM Finset
noncomputable def cc : Fin 5→ Space := ![!₂[0.412, -1.495, 0], !₂[-0.061, 2.372, 2.634], !₂[-0.061, 2.372, -2.634], !₂[-0.1, -4.05, 3.05], !₂[-0.1, -4.05, -3.05]]
noncomputable def rr : Fin 5→ ℝ := ![1.07, 2.63, 2.63, 2.85, 2.85]
noncomputable def vt : Fin 5→ Fin 4→ ℝ := ![![4.2056, 0.4369, 0.2126, 0.2126], ![0.2126, 0.1849, 1.711, 0.1898], ![0.2126, 0.1849, 0.1898, 1.711], ![0.2492, 0.2469, 0.1553, 0.1166], ![0.2492, 0.2469, 0.1166, 0.1553]]
noncomputable def jt : Fin 5→ Fin 5→ ℝ := ![![4.2057, 0.2127, 0.2127, 0.2493, 0.2493], ![0.2127, 1.7111, 0.1899, 0.1554, 0.1167], ![0.2127, 0.1899, 1.7111, 0.1167, 0.1554], ![0.2493, 0.1554, 0.1167, 1.579, 0.164], ![0.2493, 0.1167, 0.1554, 0.164, 1.579]]
noncomputable def oo (i) := ob (rr i) (cc i)
lemma rp (i) : 0<rr i := by fin_cases i <;> norm_num [Matrix.cons_val_two,rr]
lemma geo (i j) (h:i≠j) : rr i+rr j≤ ‖cc j-cc i‖ ∧ 0<jt i j ∧ 1/jt i j≤ ‖cc j-cc i‖ := by
  rw [nr]
  --> ⊢ rr i + rr j ≤ √((cc j - cc i).ofLp 0 ^ 2 + (cc j - cc i).ofLp 1 ^ 2 + (cc j - cc i).ofLp 2 ^ 2) ∧ 0 < jt i j ∧ 1 / jt i j ≤ √((cc j - cc i).ofLp 0 ^ 2 + (cc j - cc i).ofLp 1 ^ 2 + (cc j - cc i).ofLp 2 ^ 2)
  refine ⟨Real.le_sqrt_of_sq_le ?_,?_,Real.le_sqrt_of_sq_le ?_⟩ <;> fin_cases i <;> fin_cases j <;> first | exact absurd rfl h | norm_num [Matrix.cons_val_two,rr,cc,jt]
lemma jb (i j) : gg (oo i*oo i) (oo j*oo j)≤ jt i j := by
  by_cases e:i=j
  --> e : i = j
  · subst e; refine (gg0 (rp i) _).trans ?_; /-> ⊢ 4.5 / rr i ≤ jt i i -/ fin_cases i <;> norm_num [Matrix.cons_val_two,rr,jt]
  --> e : ¬i = j
  obtain ⟨a,b,c⟩ := geo i j e
  --> a : rr i + rr j ≤ ‖cc j - cc i‖;  b : 0 < jt i j;  c : 1 / jt i j ≤ ‖cc j - cc i‖
  exact (gg1 (rp i) (rp j) a).le.trans ((one_div_le b (by linarith [rp i,rp j])).1 c)
lemma dj (i j) (h:i≠j) : oo i*oo j=0 := by
  ext y; by_contra n
  --> y : Space;  n : ¬(oo i * oo j) y = 0 y  ⊢ False
  obtain ⟨a,b⟩ := mul_ne_zero_iff.1 (show oo i y*oo j y≠0 from n)
  --> a : oo i y ≠ 0;  b : oo j y ≠ 0
  linarith [obs a,obs b,(geo i j h).1,tri (cc i) (cc j) y]
lemma vb (i a) : vt i a≤ ∫ y,1/‖y-nc a‖*oo i y^2 := by
  have : (nc a=cc i∧vt i a≤ 4.5/rr i)∨(rr i≤ ‖nc a-cc i‖∧0<vt i a∧‖nc a-cc i‖≤ 1/vt i a) := by
    rw [nr,Real.le_sqrt' (rp i),Real.sqrt_le_iff]
    --> ⊢ nc a = cc i ∧ vt i a ≤ 4.5 / rr i ∨ rr i ^ 2 ≤ (nc a - cc i).ofLp 0 ^ 2 + (nc a - cc i).ofLp 1 ^ 2 + (nc a - cc i).ofLp 2 ^ 2 ∧ 0 < vt i a ∧ 0 ≤ 1 / vt i a ∧ (nc a - cc i).ofLp 0 ^ 2 + (nc a - cc i).ofLp 1 ^ 2 + (nc a - cc i).ofLp 2 ^ 2 ≤ (1 / vt i a) ^ 2
    fin_cases i <;> fin_cases a <;> norm_num [Matrix.cons_val_two,rr,cc,nc,vt]
  unfold oo
  --> ⊢ vt i a ≤ ∫ (y : Space), 1 / ‖y - nc a‖ * ob (rr i) (cc i) y ^ 2
  rcases this with ⟨p,q⟩|⟨p,q,r⟩
  --> p : nc a = cc i;  q : vt i a ≤ 4.5 / rr i
  · rwa [p,nw0 (rp i)]
  --> p : rr i ≤ ‖nc a - cc i‖;  q : 0 < vt i a;  r : ‖nc a - cc i‖ ≤ 1 / vt i a
  · rwa [nw1 (rp i) _ _ p,le_one_div q ((rp i).trans_le p)]
lemma hb1 (i) : form₁ (fun y => -vv y) (oo i) (oo i)≤ 21.6/rr i^2/2-(5*vt i 0+vt i 1+2*vt i 2+2*vt i 3) := by
  have t : Trial (oo i) := obt _ _
  have k : ∫ y,gradSq (oo i) y=_ := obk (rp i) _
  --> k : ∫ (y : Space), gradSq (oo i) y = 21.6 / rr i ^ 2
  unfold vv
  --> ⊢ form₁ (fun y => -(5 * (1 / ‖y - nc 0‖) + 1 / ‖y - nc 1‖ + 2 * (1 / ‖y - nc 2‖) + 2 * (1 / ‖y - nc 3‖))) (oo i) (oo i) ≤ …
  rw [form₁_self (by fun_prop) t,k]
  --> ⊢ 21.6 / rr i ^ 2 / 2 + ∫ (x : Space), -(5 * (1 / ‖x - nc 0‖) + 1 / ‖x - nc 1‖ + 2 * (1 / ‖x - nc 2‖) + 2 * (1 / ‖x - nc 3‖)) * oo i x ^ 2 ≤ …
  simp (disch:=fun_prop) only [neg_mul,integral_neg,mul_assoc,add_mul,integral_const_mul,integral_add]
  --> ⊢ 21.6 / rr i ^ 2 / 2 + -((((5 * ∫ (a : Space), 1 / ‖a - nc 0‖ * oo i a ^ 2) + ∫ (a : Space), 1 / ‖a - nc 1‖ * oo i a ^ 2) + 2 * ∫ (a : Space), 1 / ‖a - nc 2‖ * oo i a ^ 2) + 2 * ∫ (a : Space), 1 / ‖a - nc 3‖ * oo i a ^ 2) ≤ …
  linarith [vb i 0,vb i 1,vb i 2,vb i 3]
lemma oin (i y) (h:oo i y≠0) : y∈region := by
  have H k : |y k|<bx k := by
    have a : |y k-cc i k|<rr i := (PiLp.norm_apply_le (y-cc i) k).trans_lt (obs h)
    have b : |cc i k|+rr i≤ bx k := by fin_cases i <;> fin_cases k <;> norm_num [Matrix.cons_val_two,cc,rr,bx]
    linarith [abs_sub_abs_le_abs_sub (y k) (cc i k)]
  exact ⟨H 0,H 1,H 2⟩
noncomputable def oN (n:ℕ) := oo (Fin.ofNat 5 n)
lemma orbs (n) (h:n≤ 5) : Orbitals n oN := by
  refine ⟨fun _ _ => obt _ _,fun i a j b => ?_⟩
  --> i : ℕ;  a : i < n;  j : ℕ;  b : j < n  ⊢ ∫ (y : Space), oN i y * oN j y = if i = j then 1 else 0
  split_ifs with e
  --> e : i = j  ⊢ ∫ (y : Space), oN i y * oN j y = 1
  · simp only [e,←sq]; /-> ⊢ ∫ (y : Space), oN j y ^ 2 = 1 -/ exact obn (rp _) _
  --> e : ¬i = j  ⊢ ∫ (y : Space), oN i y * oN j y = 0
  · have : oN i*oN j=0 := dj _ _ (by simp only [Ne,Fin.ext_iff,Fin.ofNat]; /-> ⊢ ¬i % 5 = j % 5 -/ omega)
    simp only [←Pi.mul_apply,this]; /-> ⊢ ∫ (y : Space), 0 y = 0 -/ simp
noncomputable abbrev SS (u) := (molecule 9 u nuclei).confine region
lemma upp (h:nuclearRepulsion nuclei≤ 7.937+0.001) : ∃ f,(SS 5).IsState f∧(SS 5).energy f< -18.76 := by
  have a := orbs 5 le_rfl
  --> a : Orbitals 5 oN
  have b := orbs 4 (by norm_num)
  --> b : Orbitals 4 oN
  obtain ⟨t,p,n⟩ := occupy_spec (N:=9) a b rfl
  --> t : Trial (occupy 9 5 oN oN);  p : Pauli 5 (occupy 9 5 oN oN)
  --> n : ∫ (x : Config 9), occupy 9 5 oN oN x ^ 2 = 1
  have A := admits_confined (region:=region) t p (fun x z i => by
    --> x : Config 9;  z : occupy 9 5 oN oN x ≠ 0;  i : Fin 9  ⊢ x i ∈ region
    contrapose! z
    --> z : x i ∉ region  ⊢ occupy 9 5 oN oN x = 0
    have Z k : oN k (x i)=0 := by by_contra w; /-> w : ¬oN k (x i) = 0  ⊢ False -/ exact z (oin _ _ w)
    unfold occupy slater
    --> ⊢ (Matrix.of fun i k => sameSpin 5 i k * (fun i => if ↑i < 5 then oN ↑i else oN (↑i - 5)) k (x i)).det / √(Slater.count 9 5) = 0
    rw [Matrix.det_eq_zero_of_row_eq_zero i (fun j => by simp [ite_apply,Z]),zero_div])
  --> A : Admits (fun φ => Pauli 5 φ ∧ ∀ (x : Config 9), φ x ≠ 0 → ∀ (i : Fin 9), x i ∈ region) (occupy 9 5 oN oN)
  have R : Regular (SS 5) := (regular_molecule 9 5 nuclei).restrict A (by rw [n]; norm_num) (fun t f g _ _ p q x z => by
    --> t : ℝ;  f g : Config 9 → ℝ;  x✝¹ : Test f;  x✝ : Test g
    --> p : ∀ (x : Fin 9 → Space), f x ≠ 0 → ∀ (i : Fin 9), x i ∈ region
    --> q : ∀ (x : Fin 9 → Space), g x ≠ 0 → ∀ (i : Fin 9), x i ∈ region;  x : Fin 9 → Space
    --> z : (fun x => t * f x + g x) x ≠ 0  ⊢ ∀ (i : Fin 9), x i ∈ region
    by_cases e:f x=0
    --> e : f x = 0
    · exact q x (by simpa [e] using z)
    --> e : ¬f x = 0
    · exact p x e)
  have E := Elements.single (g:=gg) (elements_molecule 9 5 nuclei) a b rfl
  have G := R.groundEnergy_lt (E:=-18.76) A (by
    --> ⊢ (SS 5).energy (occupy 9 5 oN oN) < -18.76 * ∫ (x : Config 9), occupy 9 5 oN oN x ^ 2
    change (molecule 9 5 nuclei).energy _<_
    --> ⊢ (molecule 9 5 nuclei).energy (occupy 9 5 oN oN) < -18.76 * ∫ (x : Config 9), occupy 9 5 oN oN x ^ 2
    rw [←form_self,E,n]
    have z : gg 0 0=0 := by simp [gg]
    simp only [vve,sum_range_succ,sum_range_zero,show oN 0=oo 0 from rfl,show oN 1=oo 1 from rfl,show oN 2=oo 2 from rfl,show oN 3=oo 3 from rfl,show oN 4=oo 4 from rfl]
    simp (disch:=decide) only [dj,z]
    have H := hb1
    --> H : ∀ (i : Fin 5), form₁ (fun y => -vv y) (oo i) (oo i) ≤ 21.6 / rr i ^ 2 / 2 - (5 * vt i 0 + vt i 1 + 2 * vt i 2 + 2 * vt i 3)
    --> ⊢ (long)
    have J := jb
    --> J : ∀ (i j : Fin 5), gg (oo i * oo i) (oo j * oo j) ≤ jt i j  ⊢ (long)
    simp [Fin.forall_fin_succ,rr,vt,jt] at H J
    casesm* _∧_
    --> left✝²³ : form₁ (fun y => -vv y) (oo 0) (oo 0) ≤ 21.6 / 1.07 ^ 2 / 2 - (5 * 4.2056 + 0.4369 + 2 * 0.2126 + 2 * 0.2126)
    --> left✝²² : form₁ (fun y => -vv y) (oo 1) (oo 1) ≤ 21.6 / 2.63 ^ 2 / 2 - (5 * 0.2126 + 0.1849 + 2 * 1.711 + 2 * 0.1898)
    --> left✝²¹ : gg (oo 0 * oo 0) (oo 0 * oo 0) ≤ 4.2057
    --> left✝²⁰ : form₁ (fun y => -vv y) (oo 2) (oo 2) ≤ 21.6 / 2.63 ^ 2 / 2 - (5 * 0.2126 + 0.1849 + 2 * 0.1898 + 2 * 1.711)
    --> left✝¹⁹ : gg (oo 0 * oo 0) (oo 1 * oo 1) ≤ 0.2127;  left✝¹⁸ : gg (oo 1 * oo 1) (oo 0 * oo 0) ≤ 0.2127
    --> left✝¹⁷ : form₁ (fun y => -vv y) (oo 3) (oo 3) ≤ 21.6 / 2.85 ^ 2 / 2 - (5 * 0.2492 + 0.2469 + 2 * 0.1553 + 2 * 0.1166)
    --> right✝⁵ : form₁ (fun y => -vv y) (oo 4) (oo 4) ≤ 21.6 / 2.85 ^ 2 / 2 - (5 * 0.2492 + 0.2469 + 2 * 0.1166 + 2 * 0.1553)
    --> left✝¹⁶ : gg (oo 0 * oo 0) (oo 2 * oo 2) ≤ 0.2127;  left✝¹⁵ : gg (oo 1 * oo 1) (oo 1 * oo 1) ≤ 1.7111
    --> left✝¹⁴ : gg (oo 2 * oo 2) (oo 0 * oo 0) ≤ 0.2127;  left✝¹³ : gg (oo 0 * oo 0) (oo 3 * oo 3) ≤ 0.2493
    --> right✝⁴ : gg (oo 0 * oo 0) (oo 4 * oo 4) ≤ 0.2493;  left✝¹² : gg (oo 1 * oo 1) (oo 2 * oo 2) ≤ 0.1899
    --> left✝¹¹ : gg (oo 2 * oo 2) (oo 1 * oo 1) ≤ 0.1899;  left✝¹⁰ : gg (oo 3 * oo 3) (oo 0 * oo 0) ≤ 0.2493
    --> left✝⁹ : gg (oo 4 * oo 4) (oo 0 * oo 0) ≤ 0.2493;  left✝⁸ : gg (oo 1 * oo 1) (oo 3 * oo 3) ≤ 0.1554
    --> right✝³ : gg (oo 1 * oo 1) (oo 4 * oo 4) ≤ 0.1167;  left✝⁷ : gg (oo 2 * oo 2) (oo 2 * oo 2) ≤ 1.7111
    --> left✝⁶ : gg (oo 3 * oo 3) (oo 1 * oo 1) ≤ 0.1554;  left✝⁵ : gg (oo 4 * oo 4) (oo 1 * oo 1) ≤ 0.1167
    --> left✝⁴ : gg (oo 2 * oo 2) (oo 3 * oo 3) ≤ 0.1167;  right✝² : gg (oo 2 * oo 2) (oo 4 * oo 4) ≤ 0.1554
    --> left✝³ : gg (oo 3 * oo 3) (oo 2 * oo 2) ≤ 0.1167;  left✝² : gg (oo 4 * oo 4) (oo 2 * oo 2) ≤ 0.1554
    --> left✝¹ : gg (oo 3 * oo 3) (oo 3 * oo 3) ≤ 1.579;  right✝¹ : gg (oo 3 * oo 3) (oo 4 * oo 4) ≤ 0.164
    --> left✝ : gg (oo 4 * oo 4) (oo 3 * oo 3) ≤ 0.164;  right✝ : gg (oo 4 * oo 4) (oo 4 * oo 4) ≤ 1.579
    --> ⊢ (long)
    linarith)
  --> G : (SS 5).groundEnergy < -18.76
  by_contra! c
  --> c : ∀ (f : (Fin 9 → Space) → ℝ), (SS 5).IsState f → -18.76 ≤ (SS 5).energy f  ⊢ False
  exact G.not_ge (R.le_groundEnergy_iff_states.2 c)
theorem main : Facts → Claim (-120.11) ∧ ¬Claim (-18.76) := by
  intro h
  --> h : Facts
  obtain ⟨h1,h2,-⟩ := h.D
  --> h1 : |∑ a ∈ range 4, ∑ b ∈ range a, Numerics.nZ a * Numerics.nZ b / √(∑ k ∈ range 3, (Numerics.nX a k - Numerics.nX b k) ^ 2) - 7.937| ≤ 1e-3
  --> h2 : Real.log (10 * (Real.exp ((105.341 - 7.937) / 0.32) * 2045 ^ 9)) ≤ 120.11 / 0.32
  have N : |nuclearRepulsion nuclei-7.937|≤ 0.001 := by
    rw [show nuclei=nucleiOf 4 Numerics.nZ Numerics.nX from rfl,nuclearRepulsion_nucleiOf]; /-> ⊢ |∑ a ∈ range 4, ∑ b ∈ range a, Numerics.nZ a * Numerics.nZ b / √(∑ k ∈ range 3, (Numerics.nX a k - Numerics.nX b k) ^ 2) - 7.937| ≤ 1e-3 -/ exact h1
  obtain ⟨n1,n2⟩ := abs_le.1 N
  --> n1 : -1e-3 ≤ nuclearRepulsion nuclei - 7.937;  n2 : nuclearRepulsion nuclei - 7.937 ≤ 1e-3
  let M : ℝ := Real.exp ((105.341-7.937)/0.32)*2045^9
  have L : Real.log (10*M)≤ 120.11/0.32 := h2
  let S u := {Z | ∃ (n:ℕ) (f:Fin n→ Config 9→ ℝ),(∀ a,(SS u).IsState (f a))∧(∀ a b,a≠b→ ∫ x,f a x*f b x=0)∧Z=∑ a,Real.exp (-(SS u).energy (f a)/0.32)}
  have z u : 0∈S u := ⟨0,0,by simp,by simp,by simp⟩
  have B u (hu:u∈range 10) : ∀ x∈S u,x≤ M := by
    rintro _ ⟨n,f,s,o,rfl⟩
    --> n : ℕ;  f : Fin n → Config 9 → ℝ;  s : ∀ (a : Fin n), (SS u).IsState (f a)
    --> o : ∀ (a b : Fin n), a ≠ b → ∫ (x : Config 9), f a x * f b x = 0
    --> ⊢ ∑ a, Real.exp (-(SS u).energy (f a) / 0.32) ≤ M
    refine le_trans ?_ (mul_le_mul_of_nonneg_left (trc f (fun a => ⟨(s a).1,(s a).2.1⟩) (fun a => (s a).2.2.1.2) (fun a => (s a).2.2.2) o) (Real.exp_nonneg _))
    --> ⊢ … ≤ Real.exp ((105.341 - 7.937) / 0.32) * ∑ a, Real.exp ((-∑ i, ∫ (x : Config 9), gradSqOf i (f a) x) / 13.44)
    rw [mul_sum]
    --> ⊢ … ≤ ∑ i, Real.exp ((105.341 - 7.937) / 0.32) * Real.exp ((-∑ i_1, ∫ (x : Config 9), gradSqOf i_1 (f i) x) / 13.44)
    refine sum_le_sum fun a _ => ?_
    --> a : Fin n;  x✝ : a ∈ univ
    --> ⊢ … ≤ Real.exp ((105.341 - 7.937) / 0.32) * Real.exp ((-∑ i, ∫ (x : Config 9), gradSqOf i (f a) x) / 13.44)
    have := many (mem_range_succ_iff.1 hu) (s a)
    --> this : (∑ i, ∫ (x : Config 9), gradSqOf i (f a) x) / 42 - 105.34 + nuclearRepulsion nuclei ≤ (molecule 9 u nuclei).energy (f a)
    rw [show (SS u).energy (f a)=(molecule 9 u nuclei).energy (f a) from rfl]
    --> ⊢ Real.exp (-(molecule 9 u nuclei).energy (f a) / 0.32) ≤ …
    rw [←Real.exp_add,Real.exp_le_exp]
    --> ⊢ -(molecule 9 u nuclei).energy (f a) / 0.32 ≤ (105.341 - 7.937) / 0.32 + … / 13.44
    norm_num at this n1 ⊢
    --> this : … - 5267 / 50 + nuclearRepulsion nuclei ≤ (molecule 9 u nuclei).energy (f a)
    --> n1 : 7937 / 1000 ≤ nuclearRepulsion nuclei + 1 / 1000
    --> ⊢ -(molecule 9 u nuclei).energy (f a) / (8 / 25) ≤ 24351 / 80 + … / (336 / 25)
    linarith
  obtain ⟨f,s,e⟩ := upp (by linarith)
  --> f : (Fin 9 → Space) → ℝ;  s : (SS 5).IsState f;  e : (SS 5).energy f < -18.76
  have l : Real.exp (-(SS 5).energy f/0.32)≤ ∑ u∈range 10,sSup (S u) :=
    (le_csSup ⟨M,B 5 (by simp)⟩ (show _∈S 5 from ⟨1,fun _ => f,fun _ => s,fun a b n => absurd (Subsingleton.elim a b) n,by simp⟩)).trans (single_le_sum (f:=fun u => sSup (S u)) (fun u hu => le_csSup ⟨M,B u hu⟩ (z u)) (by simp))
  have r : ∑ u∈range 10,sSup (S u)≤ 10*M := (sum_le_sum fun u hu => csSup_le ⟨0,z u⟩ (B u hu)).trans (by simp)
  have a := Real.log_le_log (Real.exp_pos _) l
  --> a : Real.log (Real.exp (-(SS 5).energy f / 0.32)) ≤ Real.log (∑ u ∈ range 10, sSup (S u))
  have b := Real.log_le_log ((Real.exp_pos _).trans_le l) r
  --> b : Real.log (∑ u ∈ range 10, sSup (S u)) ≤ Real.log (10 * M)
  rw [Real.log_exp] at a
  --> a : -(SS 5).energy f / 0.32 ≤ Real.log (∑ u ∈ range 10, sSup (S u))
  have q : quantity= -0.32*Real.log (∑ u∈range 10,sSup (S u)) := rfl
  unfold Claim
  --> ⊢ -120.11 ≤ quantity ∧ ¬-18.76 ≤ quantity
  rw [div_le_iff₀ (by norm_num)] at a
  --> a : -(SS 5).energy f ≤ Real.log (∑ u ∈ range 10, sSup (S u)) * 0.32
  constructor <;> linarith
end
```
